# BeH₃F in every geometry: bounds proved in Lean

## Problem

I want rigorous lower and upper bounds on the infimum of the ground-state energy of BeH₃F (16 electrons), in hartree, over all geometries. The nuclei may be arbitrarily close together or far apart. The Hamiltonian is the nonrelativistic Coulomb one, with point nuclei clamped at each geometry, and the energy includes their repulsion.

## Result

The exact value is between -1235.875 and 0.000001.

## The claim in Lean 4

```lean
import Mathlib

open MeasureTheory

abbrev Space := EuclideanSpace ℝ (Fin 3)

/-- `N` quantum particles: their masses, their potential energy, and a condition on their wave function. -/
structure Particles (N : ℕ) where
  mass : Fin N → ℝ
  potential : (Fin N → Space) → ℝ
  Allowed : ((Fin N → Space) → ℝ) → Prop

def Particles.IsState {N : ℕ} (S : Particles N) (ψ : (Fin N → Space) → ℝ) : Prop :=
  ContDiff ℝ (⊤ : ℕ∞) ψ ∧ HasCompactSupport ψ ∧ S.Allowed ψ ∧ ∫ x, ψ x ^ 2 = 1

noncomputable def kinetic {N : ℕ} (mass : Fin N → ℝ) (ψ : (Fin N → Space) → ℝ)
    (x : Fin N → Space) : ℝ :=
  ∑ i, ∑ k, fderiv ℝ ψ x (Pi.single i (EuclideanSpace.single k 1)) ^ 2 / (2 * mass i)

noncomputable def Particles.energy {N : ℕ} (S : Particles N) (ψ : (Fin N → Space) → ℝ) : ℝ :=
  ∫ x, (kinetic S.mass ψ x + S.potential x * ψ x ^ 2)

noncomputable def Particles.groundEnergy {N : ℕ} (S : Particles N) : ℝ :=
  sInf (S.energy '' {ψ | S.IsState ψ})

/-- The Pauli principle for electrons, of which the first `up` have spin up and the rest spin down. -/
def Pauli {N : ℕ} (up : ℕ) (ψ : (Fin N → Space) → ℝ) : Prop :=
  ∀ i j : Fin N, i ≠ j → (i.val < up ↔ j.val < up) → ∀ x, ψ (x ∘ Equiv.swap i j) = -ψ x

/-- The Coulomb energy of electrons at `x`, among nuclei given as (charge, position). -/
noncomputable def coulomb {N : ℕ} (nuclei : List (ℝ × Space)) (x : Fin N → Space) : ℝ :=
  ∑ i, ((∑ j ∈ Finset.Iio i, 1 / ‖x i - x j‖) - (nuclei.map fun n => n.1 / ‖x i - n.2‖).sum)

/-- The Coulomb repulsion of the nuclei, with each pair counted once. -/
noncomputable def nuclearRepulsion : List (ℝ × Space) → ℝ
  | [] => 0
  | n :: rest => (rest.map fun m => n.1 * m.1 / ‖n.2 - m.2‖).sum + nuclearRepulsion rest

/-- `N` electrons, `up` of them with spin up, among fixed nuclei. -/
noncomputable def molecule (N up : ℕ) (nuclei : List (ℝ × Space)) : Particles N where
  mass _ := 1
  potential x := coulomb nuclei x + nuclearRepulsion nuclei
  Allowed := Pauli up

/-- The same particles, with a further condition on their wave function. -/
def Particles.restrict {N : ℕ} (S : Particles N) (P : ((Fin N → Space) → ℝ) → Prop) : Particles N :=
  { S with Allowed := fun ψ => S.Allowed ψ ∧ P ψ }

/-- The same particles, with `V` added to their potential energy. -/
def Particles.perturb {N : ℕ} (S : Particles N) (V : (Fin N → Space) → ℝ) : Particles N :=
  { S with potential := fun x => S.potential x + V x }

/-- The energy levels, by the min-max principle. They are counted from 0, with multiplicity. -/
noncomputable def Particles.level {N : ℕ} (S : Particles N) (k : ℕ) : ℝ :=
  sInf {E | ∃ ψ : Fin (k + 1) → (Fin N → Space) → ℝ, ∀ c : Fin (k + 1) → ℝ, ∑ a, c a ^ 2 = 1 →
    S.IsState (∑ a, c a • ψ a) ∧ S.energy (∑ a, c a • ψ a) ≤ E}

noncomputable def mean {N : ℕ} (f ψ : (Fin N → Space) → ℝ) : ℝ :=
  ∫ x, f x * ψ x ^ 2

/-- The value of `A` in the ground state, or its least value if there are several: the lower limit of
`A ψ` as the energy of `ψ` tends to the lowest. -/
noncomputable def Particles.groundValue {N : ℕ} (S : Particles N) (A : ((Fin N → Space) → ℝ) → ℝ) : ℝ :=
  sSup {a | ∃ ε > 0, ∀ ψ, S.IsState ψ → S.energy ψ ≤ S.groundEnergy + ε → a ≤ A ψ}

/-- The ground-state energy with nuclei of the given charges at `R`. -/
noncomputable def surface (N up : ℕ) {M : ℕ} (charges : Fin M → ℝ) (R : Fin M → Space) : ℝ :=
  (molecule N up (List.ofFn fun a => (charges a, R a))).groundEnergy

noncomputable def energyAt : (Fin 5 → Space) → ℝ :=
  surface 16 8 ![9, 4, 1, 1, 1]

noncomputable def quantity : ℝ :=
  sInf (energyAt '' {R | Function.Injective R})

def Claim (bound : ℝ) : Prop :=
  bound ≤ quantity
```

No numerical facts are assumed, so `Facts` below is just `True`.

## Proof

Comments that start with `-->` or `/->` are Lean's own output: what is new in the first goal and its hypotheses before the next tactic, apart from very long entries. In them, … is a subterm that hasn't changed since that goal or hypothesis was last shown.

```lean
noncomputable section
set_option maxHeartbeats 2000000
open Filter Topology
lemma pol (t:ℝ) (h:0≤t) : 0≤479731948423*t^12 + 2291245419744366*t^11 + 17130279119327338*t^10 + 20468494365559784*t^9 - 147873976832383828*t^8 - 282646641908850824*t^7 + 140219685727682328*t^6 + 867680177670326464*t^5 + 702020432172691552*t^4 - 240466587333548544*t^3 - 434674645248006144*t^2 - 12415599673920000*t + 78089313600000000 := by
 rcases le_total t (1/2) with g|g
 · have k (u v:ℝ) (_:0≤u) (_:0≤v) : … (the rest is mostly numbers)
def f (r:ℝ) := (16+(89.5063:ℝ)*r+(345.5382:ℝ)*(r*r))/(1+(6.8077:ℝ)*r+(46.7889:ℝ)*(r*r))
def g (r:ℝ) := (194169/10000+2015421/2500*r+183558091593/100000000*r^2)/(1+(6.8077:ℝ)*r+(46.7889:ℝ)*(r*r))^2
lemma df (r:ℝ) (h:0<r) : HasDerivAt f (-g r) r := by
 have i := hasDerivAt_id' r
 --> i : HasDerivAt (fun x => x) 1 r
 have k (a b c:ℝ) := ((i.const_mul b).const_add a).fun_add ((i.fun_mul i).const_mul c)
 --> k : ∀ (a b c : ℝ), HasDerivAt (fun i => a + b * i + c * (i * i)) (b * 1 + c * (1 * r + r * 1)) r
 refine ((k 16 (89.5063:ℝ) (345.5382:ℝ)).fun_div (k 1 (6.8077:ℝ) (46.7889:ℝ)) (by positivity)).congr_deriv ?_
 --> ⊢ ((89.5063 * 1 + 345.5382 * (1 * r + r * 1)) * (1 + 6.8077 * r + 46.7889 * (r * r)) - (16 + 89.5063 * r + 345.5382 * (r * r)) * (6.8077 * 1 + 46.7889 * (1 * r + r * 1))) / (1 + 6.8077 * r + 46.7889 * (r * r)) ^ 2 = -g r
 unfold g; /-> ⊢ … = -((194169 / 10000 + 2015421 / 2500 * r + 183558091593 / 100000000 * r ^ 2) / (1 + 6.8077 * r + 46.7889 * (r * r)) ^ 2) -/ ring
def w (r:ℝ) := 1/√(1+81*r^2)
def U (r:ℝ) := (142.6494:ℝ)*w r-9.45*w r^2+(27.2734:ℝ)
@[fun_prop] lemma cU : Continuous U := by
 have : Continuous w := Continuous.div (by fun_prop) (by fun_prop) (fun x => by positivity)
 unfold U; /-> ⊢ Continuous fun r => 142.6494 * w r - 9.45 * w r ^ 2 + 27.2734 -/ fun_prop
lemma mU (r s:ℝ) (h:0≤r) (k:r≤ s) : U s≤U r := by
 have a : w s≤w r := by unfold w; /-> ⊢ 1 / √(1 + 81 * s ^ 2) ≤ 1 / √(1 + 81 * r ^ 2) -/ gcongr
 have b : w r≤1 := div_le_one_of_le₀ (Real.one_le_sqrt.2 (by nlinarith)) (by positivity)
 unfold U; /-> ⊢ 142.6494 * w s - 9.45 * w s ^ 2 + 27.2734 ≤ 142.6494 * w r - 9.45 * w r ^ 2 + 27.2734 -/ nlinarith
lemma rad (r:ℝ) (h:0<r) : 0≤f r/r-g r/2-f r^2/2-16/r+U r := by
 have s := Real.sq_sqrt (show 0≤1+81*r^2 by positivity)
 --> s : √(1 + 81 * r ^ 2) ^ 2 = 1 + 81 * r ^ 2
 have s1 : 1≤√(1+81*r^2) := Real.one_le_sqrt.2 (by nlinarith)
 obtain ⟨t,e⟩ : ∃t, √(1+81*r^2)=1+t-9*r := ⟨√(1+81*r^2)-1+9*r,by ring⟩
 rw [e] at s s1
 --> s1 : 1 ≤ 1 + t - 9 * r;  s : (1 + t - 9 * r) ^ 2 = 1 + 81 * r ^ 2
 have ht : 0<t := by linarith
 have a : r=t*(t+2)/(18*(1+t)) := by field_simp; /-> ⊢ r * 18 * (1 + t) = t * (t + 2) -/ linarith
 have b : 1+t-9*r=((1+t)^2+1)/(2*(1+t)) := by field_simp; /-> ⊢ (1 + t) * (1 + t - 9 * r) * 2 = (1 + t) ^ 2 + 1 -/ linarith
 refine (div_nonneg (pol t ht.le) (show 0≤121622286845000*t^12 + 2096517031200000*t^11 + 17309978264960000*t^10 + 88322589050440000*t^9 + 307386935403640000*t^8 + 764291190515600000*t^7 + 1390531338565200000*t^6 + 1864806407926880000*t^5 + 1830076901682320000*t^4 + 1281504177827520000*t^3 + 607646845235520000*t^2 + 175259116800000000*t + 23328000000000000 by positivity)).trans_eq ?_
 unfold U w; rw [e,b,a]; unfold f g; field_simp; ring
lemma rad2 (r s:ℝ) (h:0≤r) (k:r≤ s) (p:0<s) :
 32/s-2*U r ≤ 3*(f s/s)-r^2*((g s*s+f s)/s^3+(f s/s)^2) := by
 have a : 0≤f s := by unfold f; /-> ⊢ 0 ≤ (16 + 89.5063 * s + 345.5382 * (s * s)) / (1 + 6.8077 * s + 46.7889 * (s * s)) -/ positivity
 have b : 0≤g s := by unfold g; /-> ⊢ 0 ≤ (194169 / 10000 + 2015421 / 2500 * s + 183558091593 / 100000000 * s ^ 2) / (1 + 6.8077 * s + 46.7889 * (s * s)) ^ 2 -/ positivity
 have c : r^2*((g s*s+f s)/s^3+(f s/s)^2)≤g s+f s/s+f s^2 := calc
  _ ≤ s^2*((g s*s+f s)/s^3+(f s/s)^2) := by gcongr
  _ = _ := by field_simp
 linear_combination c+2*rad s p+2*mU r s h k
abbrev X := Fin 16 → Space
def ev (i:Fin 16) (k:Fin 3) : X := Pi.single i (EuclideanSpace.single k 1)
lemma ns (x:Space) : ‖x‖^2=x 0^2+x 1^2+x 2^2 := by
 simp [EuclideanSpace.norm_sq_eq,Fin.sum_univ_three]
structure G (ψ:X→ℝ) : Prop where
 d : ContDiff ℝ 1 ψ
 s : HasCompactSupport ψ
lemma isq {p q:X→ℝ} (h:Continuous p) (s:HasCompactSupport p) (c:Continuous q) : Integrable (fun x=>q x*p x^2) := by
 apply Continuous.integrable_of_hasCompactSupport (by fun_prop)
 --> ⊢ HasCompactSupport fun x => q x * p x ^ 2
 exact (s.comp_left (g:=fun x:ℝ=>x^2) (by simp)).mul_left
variable {ψ:X→ℝ}
lemma cd (h:ContDiff ℝ 1 ψ) (v:X) : Continuous (fun x=>fderiv ℝ ψ x v) :=
 (h.continuous_fderiv (by simp)).clm_apply continuous_const
lemma G.i (h:G ψ) {q:X→ℝ} (c:Continuous q) : Integrable (fun x=>q x*ψ x^2) := isq h.d.continuous h.s c
lemma G.k (h:G ψ) (v:X) : Integrable (fun x=>fderiv ℝ ψ x v^2/2) := by
 simpa using (isq (cd h.d v) (h.s.fderiv_apply ℝ v) (continuous_const (y:=1))).div_const 2
lemma G.ib (h:G ψ) (v:X) (F:X→ℝ) (c:ContDiff ℝ 1 F) :
 ∫x,(fderiv ℝ F x v-F x^2)/2*ψ x^2 ≤ ∫x,fderiv ℝ ψ x v^2/2 := by
 let p := fun x=>F x*(ψ x*ψ x)
 have d : ContDiff ℝ 1 p := c.mul (h.d.mul h.d)
 have s : HasCompactSupport p := h.s.mul_left.mul_left
 have i : Integrable (fun x=>fderiv ℝ p x v) := (cd d v).integrable_of_hasCompactSupport (s.fderiv_apply ℝ v)
 have j : Integrable p := d.continuous.integrable_of_hasCompactSupport s
 have z := integral_mul_fderiv_eq_neg_fderiv_mul_of_integrable (μ:=volume) (f:=fun _:X=>(1:ℝ)) (g:=p) (v:=v) (by simp) (by simpa using i) (by simpa using j) (by intros; fun_prop) (by intros; /-> a✝ : x✝ ∈ tsupport fun x => 1  ⊢ DifferentiableAt ℝ p x✝ -/ exact d.differentiable (by simp) _)
 --> z : ∫ (x : X), 1 * (fderiv ℝ p x) v = -∫ (x : X), (fderiv ℝ (fun x => 1) x) v * p x
 simp at z
 --> z : ∫ (x : X), (fderiv ℝ p x) v = 0
 calc
  _ ≤ ∫x,fderiv ℝ ψ x v^2/2+fderiv ℝ p x v/2 := by
   refine integral_mono (h.i (((cd c v).sub (c.continuous.pow 2)).div_const 2)) ((h.k v).add (i.div_const 2)) fun x=>?_
   --> x : X  ⊢ ((fderiv ℝ F x) v - F x ^ 2) / 2 * ψ x ^ 2 ≤ (fderiv ℝ ψ x) v ^ 2 / 2 + (fderiv ℝ p x) v / 2
   have a := (h.d.differentiable (by simp) x).hasFDerivAt
   --> a : HasFDerivAt ψ (fderiv ℝ ψ x) x
   have b := ((c.differentiable (by simp) x).hasFDerivAt.fun_mul (a.fun_mul a)).fderiv
   --> b : fderiv ℝ (fun i => F i * (ψ i * ψ i)) x = F x • (ψ x • fderiv ℝ ψ x + ψ x • fderiv ℝ ψ x) + (ψ x * ψ x) • fderiv ℝ F x
   simp only [p,b]; simp
   --> ⊢ … ≤ (fderiv ℝ ψ x) v ^ 2 / 2 + (F x * (ψ x * (fderiv ℝ ψ x) v) + F x * (ψ x * (fderiv ℝ ψ x) v) + ψ x * ψ x * (fderiv ℝ F x) v) / 2
   nlinarith [sq_nonneg (fderiv ℝ ψ x v+F x*ψ x)]
  _ = _ := by rw [integral_add (h.k v) (i.div_const 2)]; /-> ⊢ (∫ (a : X), (fderiv ℝ ψ a) v ^ 2 / 2) + ∫ (a : X), (fderiv ℝ p a) v / 2 = ∫ (x : X), (fderiv ℝ ψ x) v ^ 2 / 2 -/ simp [integral_div,z]
def T (ψ:X→ℝ) (i:Fin 16) := ∑k,∫x,fderiv ℝ ψ x (ev i k)^2/2
lemma cr (i:Fin 16) (R:Space) (e:ℝ) (p:0<e) : Continuous (fun x:X=>16*‖x i-R‖/(‖x i-R‖^2+e)) :=
 Continuous.div (by fun_prop) (by fun_prop) (fun x=>by positivity)
lemma G.reg (h:G ψ) (i:Fin 16) (R:Space) (e:ℝ) (p:0<e) :
 ∫x,(16*‖x i-R‖/(‖x i-R‖^2+e)-U ‖x i-R‖)*ψ x^2 ≤ T ψ i := by
 let s (x:X) := √(‖x i-R‖^2+e)
 have sp (x) : 0<s x := by unfold s; /-> ⊢ 0 < √(‖x i - R‖ ^ 2 + e) -/ positivity
 have sd : ContDiff ℝ 1 s := ((ContDiff.norm_sq ℝ (by fun_prop)).add contDiff_const).sqrt (fun x=>by positivity)
 let F (k:Fin 3) (x:X) := (x i-R) k*(f (s x)/s x)
 have c (k) : ContDiff ℝ 1 (F k) := by
  refine ContDiff.mul (by fun_prop) (ContDiff.div ?_ sd fun x=>(sp x).ne')
  --> ⊢ ContDiff ℝ 1 fun x => f (s x)
  exact ContDiff.div (by fun_prop) (by fun_prop) (fun x=>by have := sp x; /-> x : X;  this : 0 < s x  ⊢ 1 + 6.8077 * s x + 46.7889 * (s x * s x) ≠ 0 -/ positivity)
 have d (k x) : fderiv ℝ (F k) x (ev i k)=f (s x)/s x-(x i-R) k^2*((g (s x)*s x+f (s x))/s x^3) := by
  have I := hasDerivAt_id' (0:ℝ)
  --> I : HasDerivAt (fun x => x) 1 0
  have q := sp x
  --> q : 0 < s x
  have a (t:ℝ) : ‖(x+t•ev i k) i-R‖^2+e=‖x i-R‖^2+e+t*(t+2*(x i-R) k) := by
   rw [ns,ns]; /-> ⊢ ((x + t • ev i k) i - R).ofLp 0 ^ 2 + ((x + t • ev i k) i - R).ofLp 1 ^ 2 + ((x + t • ev i k) i - R).ofLp 2 ^ 2 + e = (x i - R).ofLp 0 ^ 2 + (x i - R).ofLp 1 ^ 2 + (x i - R).ofLp 2 ^ 2 + e + t * (t + 2 * (x i - R).ofLp k) -/ fin_cases k <;> simp [ev] <;> ring
  have b : HasDerivAt (fun t:ℝ=>s (x+t•ev i k)) ((x i-R) k/s x) 0 := by
   simp only [s,a]
   --> ⊢ HasDerivAt (fun t => √(‖x i - R‖ ^ 2 + e + t * (t + 2 * (x i - R).ofLp k))) ((x i - R).ofLp k / √(‖x i - R‖ ^ 2 + e)) 0
   refine (((I.fun_mul (I.add_const (2*(x i-R) k))).const_add (‖x i-R‖^2+e)).sqrt (by rw [zero_mul]; positivity)).congr_deriv ?_
   --> ⊢ (1 * (0 + 2 * (x i - R).ofLp k) + 0 * 1) / (2 * √(‖x i - R‖ ^ 2 + e + 0 * (0 + 2 * (x i - R).ofLp k))) = (x i - R).ofLp k / √(‖x i - R‖ ^ 2 + e)
   simp; /-> ⊢ 2 * ((x i).ofLp k - R.ofLp k) / (2 * √(‖x i - R‖ ^ 2 + e)) = ((x i).ofLp k - R.ofLp k) / √(‖x i - R‖ ^ 2 + e) -/ field_simp
  have u := ((df _ q).fun_div (hasDerivAt_id' _) q.ne').comp_of_eq 0 b (by simp)
  --> u : HasDerivAt ((fun y => f y / y) ∘ fun t => s (x + t • ev i k)) ((-g (s x) * s x - f (s x) * 1) / s x ^ 2 * ((x i - R).ofLp k / s x)) 0
  have v : HasDerivAt (fun t:ℝ=>((x+t•ev i k) i-R) k) 1 0 := by simpa [ev] using I.const_add (x i k)
  refine (HasDerivAt.unique (((c k).differentiable (by simp) x).hasFDerivAt.hasLineDerivAt (ev i k)) (v.fun_mul u)).trans ?_
  --> ⊢ 1 * (f (s (x + 0 • ev i k)) / s (x + 0 • ev i k)) + ((x + 0 • ev i k) i - R).ofLp k * ((-g (s x) * s x - f (s x) * 1) / s x ^ 2 * ((x i - R).ofLp k / s x)) = …
  simp; field_simp; /-> ⊢ f (s x) * s x ^ 2 + ((x i).ofLp k - R.ofLp k) ^ 2 * (-(s x * g (s x)) - f (s x)) = f (s x) * s x ^ 2 - ((x i).ofLp k - R.ofLp k) ^ 2 * (s x * g (s x) + f (s x)) -/ ring
 have j (k) : Integrable (fun x=>(fderiv ℝ (F k) x (ev i k)-F k x^2)/2*ψ x^2) := h.i (((cd (c k) _).sub ((c k).continuous.pow 2)).div_const 2)
 refine le_trans ?_ (Finset.sum_le_sum fun k _=>h.ib (ev i k) _ (c k))
 --> ⊢ … ≤ ∑ i_1, ∫ (x : X), ((fderiv ℝ (F i_1) x) (ev i i_1) - F i_1 x ^ 2) / 2 * ψ x ^ 2
 rw [←integral_finset_sum _ fun k _=>j k]
 --> ⊢ … ≤ ∫ (a : X), ∑ i_1, ((fderiv ℝ (F i_1) a) (ev i i_1) - F i_1 a ^ 2) / 2 * ψ a ^ 2
 refine integral_mono (h.i ((cr i R e p).sub (by fun_prop))) (integrable_finset_sum _ fun k _=>j k) fun x=>?_
 --> x : X  ⊢ … ≤ ∑ i_1, ((fderiv ℝ (F i_1) x) (ev i i_1) - F i_1 x ^ 2) / 2 * ψ x ^ 2
 simp only [←Finset.sum_mul]
 --> ⊢ … ≤ (∑ i_1, …) * ψ x ^ 2
 refine mul_le_mul_of_nonneg_right ?_ (sq_nonneg _)
 --> ⊢ … - U ‖x i - R‖ ≤ ∑ i_1, …
 have l : ‖x i-R‖≤ s x := Real.le_sqrt_of_sq_le (by linarith)
 have a := rad2 _ _ (norm_nonneg _) l (sp x)
 --> a : 32 / s x - 2 * U ‖x i - R‖ ≤ 3 * (f (s x) / s x) - ‖x i - R‖ ^ 2 * ((g (s x) * s x + f (s x)) / s x ^ 3 + (f (s x) / s x) ^ 2)
 have b : 16*‖x i-R‖/(‖x i-R‖^2+e)≤16/s x := by
  rw [div_le_div_iff₀ (by positivity) (sp x)]
  --> ⊢ 16 * ‖x i - R‖ * s x ≤ 16 * (‖x i - R‖ ^ 2 + e)
  have : s x^2=‖x i-R‖^2+e := Real.sq_sqrt (by positivity)
  nlinarith [sp x]
 rw [ns] at a
 --> a : 32 / s x - 2 * U ‖x i - R‖ ≤ 3 * (f (s x) / s x) - ((x i - R).ofLp 0 ^ 2 + (x i - R).ofLp 1 ^ 2 + (x i - R).ofLp 2 ^ 2) * …
 simp only [d,Fin.sum_univ_three]; simp only [F]
 --> ⊢ … ≤ (f (s x) / s x - (x i - R).ofLp 0 ^ 2 * ((g (s x) * s x + f (s x)) / s x ^ 3) - ((x i - R).ofLp 0 * (f (s x) / s x)) ^ 2) / 2 + (f (s x) / s x - (x i - R).ofLp 1 ^ 2 * ((g (s x) * s x + f (s x)) / s x ^ 3) - ((x i - R).ofLp 1 * (f (s x) / s x)) ^ 2) / 2 + (f (s x) / s x - (x i - R).ofLp 2 ^ 2 * ((g (s x) * s x + f (s x)) / s x ^ 3) - ((x i - R).ofLp 2 * (f (s x) / s x)) ^ 2) / 2
 linear_combination a/2+b
def Le (p:X→ℝ) (c:ℝ) := Integrable p ∧ ∫x,p x≤c
lemma Le.add {p q a b} (h:Le p a) (k:Le q b) : Le (fun x=>p x+q x) (a+b) :=
 ⟨h.1.add k.1,by rw [integral_add h.1 k.1]; /-> ⊢ (∫ (a : X), p a) + ∫ (a : X), q a ≤ a + b -/ exact add_le_add h.2 k.2⟩
lemma Le.mul {p a} (h:Le p a) (c:ℝ) (k:0≤c:=by norm_num) : Le (fun x=>c*p x) (c*a) :=
 ⟨h.1.const_mul c,by rw [integral_const_mul]; /-> ⊢ c * ∫ (a : X), p a ≤ c * a -/ exact mul_le_mul_of_nonneg_left h.2 k⟩
lemma fat (p:ℕ→X→ℝ) (q:X→ℝ) (c:ℝ) (h:∀n,Le (p n) c) (z:∀n x,0≤p n x) (t:∀x,Tendsto (p · x) atTop (𝓝 (q x))) : Le q c := by
 have m := aestronglyMeasurable_of_tendsto_ae atTop (fun n=>(h n).1.1) (ae_of_all _ t)
 --> m : AEStronglyMeasurable q volume
 have y : 0≤ᵐ[volume] q := ae_of_all _ fun x=>ge_of_tendsto' (t x) (z · x)
 have l := lintegral_liminf_le' (u:=atTop) (fun n=>(h n).1.aemeasurable.ennreal_ofReal)
 --> l : ∫⁻ (a : X), liminf (fun i => ENNReal.ofReal (p i a)) atTop ≤ liminf (fun i => ∫⁻ (a : X), ENNReal.ofReal (p i a)) atTop
 simp only [fun x=>(ENNReal.tendsto_ofReal (t x)).liminf_eq] at l
 --> l : ∫⁻ (a : X), ENNReal.ofReal (q a) ≤ liminf (fun i => ∫⁻ (a : X), ENNReal.ofReal (p i a)) atTop
 have b : ∫⁻x,ENNReal.ofReal (q x)≤ENNReal.ofReal c := l.trans (liminf_le_of_frequently_le' (Frequently.of_forall fun n=>by
  --> n : ℕ  ⊢ ∫⁻ (a : X), ENNReal.ofReal (p n a) ≤ ENNReal.ofReal c
  rw [←ofReal_integral_eq_lintegral_ofReal (h n).1 (ae_of_all _ (z n))]; /-> ⊢ ENNReal.ofReal (∫ (x : X), p n x) ≤ ENNReal.ofReal c -/ exact ENNReal.ofReal_le_ofReal (h n).2))
 refine ⟨⟨m,(hasFiniteIntegral_iff_ofReal y).2 (b.trans_lt (by simp))⟩,?_⟩
 --> ⊢ ∫ (x : X), q x ≤ c
 rw [integral_eq_lintegral_of_nonneg_ae y m]
 --> ⊢ (∫⁻ (a : X), ENNReal.ofReal (q a)).toReal ≤ c
 exact ENNReal.toReal_le_of_le_ofReal ((integral_nonneg (z 0)).trans (h 0).2) b
lemma G.one (h:G ψ) (R:Space) (i:Fin 16) : Le (fun x=>(16/‖x i-R‖-U ‖x i-R‖)*ψ x^2) (T ψ i) := by
 have u := h.i (q:=fun x=>U ‖x i-R‖) (by fun_prop)
 --> u : Integrable (fun x => U ‖x i - R‖ * ψ x ^ 2) volume
 have a : Le (fun x=>16/‖x i-R‖*ψ x^2) (T ψ i+∫x,U ‖x i-R‖*ψ x^2) := by
  refine fat (fun n x=>16*‖x i-R‖/(‖x i-R‖^2+1/(n+1))*ψ x^2) _ _ (fun n=>?_) (by intros; positivity) fun x=>?_
  --> n : ℕ  ⊢ Le (fun x => 16 * ‖x i - R‖ / (‖x i - R‖ ^ 2 + 1 / (↑n + 1)) * ψ x ^ 2) …
  · have j := h.i (cr i R (1/(n+1)) (by positivity))
    --> j : Integrable (fun x => 16 * ‖x i - R‖ / (‖x i - R‖ ^ 2 + 1 / (↑n + 1)) * ψ x ^ 2) volume
    have k := h.reg i R (1/(n+1)) (by positivity)
    --> k : ∫ (x : X), (16 * ‖x i - R‖ / (‖x i - R‖ ^ 2 + 1 / (↑n + 1)) - U ‖x i - R‖) * ψ x ^ 2 ≤ T ψ i
    simp only [sub_mul] at k; rw [integral_sub j u] at k
    --> k : (∫ (a : X), 16 * ‖a i - R‖ / (‖a i - R‖ ^ 2 + 1 / (↑n + 1)) * ψ a ^ 2) - ∫ (a : X), U ‖a i - R‖ * ψ a ^ 2 ≤ T ψ i
    exact ⟨j,sub_le_iff_le_add.1 k⟩
  --> x : X
  --> ⊢ Tendsto (fun x_1 => 16 * ‖x i - R‖ / (‖x i - R‖ ^ 2 + 1 / (↑x_1 + 1)) * ψ x ^ 2) atTop (𝓝 (16 / ‖x i - R‖ * ψ x ^ 2))
  · apply Tendsto.mul_const
    --> ⊢ Tendsto (fun x_1 => 16 * ‖x i - R‖ / (‖x i - R‖ ^ 2 + 1 / (↑x_1 + 1))) atTop (𝓝 (16 / ‖x i - R‖))
    generalize ‖x i-R‖=r
    --> r : ℝ  ⊢ Tendsto (fun x => 16 * r / (r ^ 2 + 1 / (↑x + 1))) atTop (𝓝 (16 / r))
    by_cases z:r=0
    --> z : r = 0
    · simp [z]
    --> z : ¬r = 0
    rw [show 16/r=16*r/(r^2+0) by rw [add_zero]; /-> ⊢ 16 / r = 16 * r / r ^ 2 -/ field_simp]
    --> ⊢ Tendsto (fun x => 16 * r / (r ^ 2 + 1 / (↑x + 1))) atTop (𝓝 (16 * r / (r ^ 2 + 0)))
    exact tendsto_const_nhds.div (tendsto_one_div_add_atTop_nhds_zero_nat.const_add _) (by simpa)
 simp only [sub_mul]
 --> ⊢ Le (fun x => 16 / ‖x i - R‖ * ψ x ^ 2 - U ‖x i - R‖ * ψ x ^ 2) (T ψ i)
 exact ⟨a.1.sub u,by rw [integral_sub a.1 u]; /-> ⊢ (∫ (a : X), 16 / ‖a i - R‖ * ψ a ^ 2) - ∫ (a : X), U ‖a i - R‖ * ψ a ^ 2 ≤ T ψ i -/ linarith [a.2]⟩
def vv (x:Space) (k:Fin 3) := 18*w ‖x‖^3*x k
def v0 (x:Space) := 2*w ‖x‖^3-w ‖x‖
def K (x y:Space) := 12.726*(w ‖x‖*w ‖y‖)+6.174*(v0 x*v0 y+vv x 0*vv y 0+vv x 1*vv y 1+vv x 2*vv y 2)
lemma Ke (x y) : K x y=1.5*(12.6*w ‖x‖*w ‖y‖)-(12.6*w ‖x‖*w ‖y‖)^3*‖x-y‖^2/2 := by
 have a (x:Space) : w ‖x‖^2*(1+81*(x 0^2+x 1^2+x 2^2))=1 := by
  rw [←ns,w,div_pow,Real.sq_sqrt (by positivity)]; /-> ⊢ 1 ^ 2 / (1 + 81 * ‖x‖ ^ 2) * (1 + 81 * ‖x‖ ^ 2) = 1 -/ field_simp
 simp only [K,v0,vv,ns,PiLp.sub_apply]
 --> ⊢ 12.726 * (w ‖x‖ * w ‖y‖) + 6.174 * ((2 * w ‖x‖ ^ 3 - w ‖x‖) * (2 * w ‖y‖ ^ 3 - w ‖y‖) + 18 * w ‖x‖ ^ 3 * x.ofLp 0 * (18 * w ‖y‖ ^ 3 * y.ofLp 0) + 18 * w ‖x‖ ^ 3 * x.ofLp 1 * (18 * w ‖y‖ ^ 3 * y.ofLp 1) + 18 * w ‖x‖ ^ 3 * x.ofLp 2 * (18 * w ‖y‖ ^ 3 * y.ofLp 2)) = 1.5 * (12.6 * w ‖x‖ * w ‖y‖) - (12.6 * w ‖x‖ * w ‖y‖) ^ 3 * ((x.ofLp 0 - y.ofLp 0) ^ 2 + (x.ofLp 1 - y.ofLp 1) ^ 2 + (x.ofLp 2 - y.ofLp 2) ^ 2) / 2
 linear_combination 12.348*w ‖x‖*w ‖y‖^3*a x+12.348*w ‖y‖*w ‖x‖^3*a y
lemma Kl (x y) (h:0<‖x-y‖) : K x y≤1/‖x-y‖ := by
 have p : 0≤12.6*w ‖x‖*w ‖y‖ := by unfold w; /-> ⊢ 0 ≤ 12.6 * (1 / √(1 + 81 * ‖x‖ ^ 2)) * (1 / √(1 + 81 * ‖y‖ ^ 2)) -/ positivity
 rw [Ke,le_div_iff₀ h]
 --> ⊢ (1.5 * (12.6 * w ‖x‖ * w ‖y‖) - (12.6 * w ‖x‖ * w ‖y‖) ^ 3 * ‖x - y‖ ^ 2 / 2) * ‖x - y‖ ≤ 1
 generalize 12.6*w ‖x‖*w ‖y‖=t at *
 --> t : ℝ;  p : 0 ≤ t  ⊢ (1.5 * t - t ^ 3 * ‖x - y‖ ^ 2 / 2) * ‖x - y‖ ≤ 1
 have : 0≤(t*‖x-y‖-1)^2*(t*‖x-y‖+2) := by positivity
 linarith
lemma tri (a:Fin 16→ℝ) : ∑i,a i*∑j∈Finset.Iio i,a j=((∑i,a i)^2-∑i,a i^2)/2 := by
 have e (i:Fin 16) : Finset.Iio i=Finset.univ.filter (·< i) := by ext; /-> ⊢ a✝ ∈ Finset.Iio i ↔ a✝ ∈ {x | x < i} -/ simp
 simp only [e,Finset.sum_filter]
 --> ⊢ (∑ x, a x * ∑ a_1, if a_1 < x then a a_1 else 0) = ((∑ i, a i) ^ 2 - ∑ i, a i ^ 2) / 2
 simp +decide only [Fin.sum_univ_succ,Fin.sum_univ_zero,↓reduceIte]
 ring
lemma ee (x:X) : ∑i,U ‖x i‖+(-1235.875) ≤ ∑i,∑j∈Finset.Iio i,K (x i) (x j) := by
 have d : ∑i,K (x i) (x i)=∑i,18.9*w ‖x i‖^2 := by
  congr 1; ext i; rw [Ke]; simp; /-> i : Fin 16  ⊢ 1.5 * (12.6 * w ‖x i‖ * w ‖x i‖) = 18.9 * w ‖x i‖ ^ 2 -/ ring
 simp only [K,←sq,Finset.sum_add_distrib,←Finset.mul_sum] at d
 --> d : 12.726 * ∑ i, w ‖x i‖ ^ 2 + 6.174 * (∑ x_1, v0 (x x_1) ^ 2 + ∑ x_1, vv (x x_1) 0 ^ 2 + ∑ x_1, vv (x x_1) 1 ^ 2 + ∑ x_1, vv (x x_1) 2 ^ 2) = 18.9 * ∑ i, w ‖x i‖ ^ 2
 simp only [K,U,Finset.sum_add_distrib,Finset.sum_sub_distrib,←Finset.mul_sum,tri,Finset.sum_const,Finset.card_fin,nsmul_eq_mul]
 --> ⊢ 142.6494 * ∑ i, w ‖x i‖ - 9.45 * ∑ i, w ‖x i‖ ^ 2 + ↑16 * 27.2734 + -1235.875 ≤ 12.726 * (((∑ i, w ‖x i‖) ^ 2 - ∑ i, w ‖x i‖ ^ 2) / 2) + 6.174 * (((∑ i, v0 (x i)) ^ 2 - ∑ i, v0 (x i) ^ 2) / 2 + ((∑ i, vv (x i) 0) ^ 2 - ∑ i, vv (x i) 0 ^ 2) / 2 + ((∑ i, vv (x i) 1) ^ 2 - ∑ i, vv (x i) 1 ^ 2) / 2 + ((∑ i, vv (x i) 2) ^ 2 - ∑ i, vv (x i) 2 ^ 2) / 2)
 push_cast
 --> ⊢ … + 16 * 27.2734 + -1235.875 ≤ …
 linarith [sq_nonneg (∑i,w ‖x i‖-(142.6494:ℝ)/12.726),sq_nonneg (∑i,v0 (x i)),sq_nonneg (∑i,vv (x i) 0),sq_nonneg (∑i,vv (x i) 1),sq_nonneg (∑i,vv (x i) 2)]
lemma dis : ∀ᵐ x:X,∀i j,j< i→x i≠x j := by
 simp only [eventually_all]
 --> ⊢ ∀ (i i_1 : Fin 16), i_1 < i → ∀ᵐ (x : X), x i ≠ x i_1
 intro i j h
 --> i j : Fin 16;  h : j < i  ⊢ ∀ᵐ (x : X), x i ≠ x j
 let l : X→ₗ[ℝ]Space := (LinearMap.proj i:X→ₗ[ℝ]Space)-LinearMap.proj j
 have a := Measure.addHaar_submodule volume l.ker (fun e=>by
  --> e : l.ker = ⊤  ⊢ False
  have : ev i 0∈l.ker := by rw [e]; /-> ⊢ ev i 0 ∈ ⊤ -/ trivial
  simp [l,ev,h.ne] at this)
 --> a : volume ↑l.ker = 0
 exact measure_mono_null (fun x hx=>by simpa [l,sub_eq_zero] using hx) a
def mol (R:Fin 5→Space) := molecule 16 8 (List.ofFn fun a=>((![9,4,1,1,1]:Fin 5→ℝ) a,R a))
lemma st {R} (h:(mol R).IsState ψ) : G ψ := ⟨h.1.of_le (by simp),h.2.1⟩
lemma G.kin (h:G ψ) : Integrable (kinetic (fun _=>1) ψ) ∧ ∫x,kinetic (fun _=>1) ψ x=∑i,T ψ i := by
 have j (i) := integrable_finset_sum Finset.univ fun k _=>h.k (ev i k)
 --> j : ∀ (i : Fin 16), Integrable (fun a => ∑ i_1, (fderiv ℝ ψ a) (ev i i_1) ^ 2 / 2) volume
 unfold kinetic; simp only [mul_one]
 --> ⊢ Integrable (fun x => ∑ x_1, ∑ x_2, (fderiv ℝ ψ x) (Pi.single x_1 (EuclideanSpace.single x_2 1)) ^ 2 / 2) volume ∧ ∫ (x : Fin 16 → Space), ∑ x_1, ∑ x_2, (fderiv ℝ ψ x) (Pi.single x_1 (EuclideanSpace.single x_2 1)) ^ 2 / 2 = ∑ i, T ψ i
 exact ⟨integrable_finset_sum _ fun i _=>j i,(integral_finset_sum _ fun i _=>j i).trans (Finset.sum_congr rfl fun i _=>integral_finset_sum _ fun k _=>h.k _)⟩
lemma en (R) : (mol R).energy ψ=∫x,kinetic (fun _=>1) ψ x+(mol R).potential x*ψ x^2 := rfl
lemma bad {R} (h:G ψ) (n:¬Integrable (fun x=>(mol R).potential x*ψ x^2)) : (mol R).energy ψ=0 :=
 integral_undef fun k=>n ((integrable_add_iff_integrable_right h.kin.1).1 k)
lemma low (R) : ∀e∈(mol R).energy '' {ψ|(mol R).IsState ψ},-1235.875≤e := by
 rintro _ ⟨ψ,s,rfl⟩
 --> ψ : (Fin 16 → Space) → ℝ;  s : ψ ∈ {ψ | (mol R).IsState ψ}  ⊢ -1235.875 ≤ (mol R).energy ψ
 have h := st s
 --> h : G ψ
 by_cases n:Integrable (fun x=>(mol R).potential x*ψ x^2)
 swap
 --> n : ¬Integrable (fun x => (mol R).potential x * ψ x ^ 2) volume
 · rw [bad h n]; /-> ⊢ -1235.875 ≤ 0 -/ norm_num
 --> n : Integrable (fun x => (mol R).potential x * ψ x ^ 2) volume
 have a (k) : Le (fun x=>(∑i,(16/‖x i-R k‖-U ‖x i-R k‖))*ψ x^2) (∑i,T ψ i) := by
  simp only [Finset.sum_mul]
  --> ⊢ Le (fun x => ∑ i, (16 / ‖x i - R k‖ - U ‖x i - R k‖) * ψ x ^ 2) (∑ i, T ψ i)
  refine ⟨integrable_finset_sum _ fun i _=>(h.one _ i).1,?_⟩
  --> ⊢ ∫ (x : X), (fun x => ∑ i, (16 / ‖x i - R k‖ - U ‖x i - R k‖) * ψ x ^ 2) x ≤ ∑ i, T ψ i
  rw [integral_finset_sum _ fun i _=>(h.one _ i).1]
  --> ⊢ ∑ i, ∫ (a : X), (16 / ‖a i - R k‖ - U ‖a i - R k‖) * ψ a ^ 2 ≤ ∑ i, T ψ i
  exact Finset.sum_le_sum fun i _=>(h.one _ i).2
 have b := (((((((a 0).mul 9).add ((a 1).mul 4)).add (a 2)).add (a 3)).add (a 4)).mul (1/16)).add ⟨n,le_rfl⟩
 have c := (integral_mono_ae (h.i (continuous_const (y:=-1235.875))) b.1 (by
  --> ⊢ (fun x => -1235.875 * ψ x ^ 2) ≤ᵐ[volume] fun x => 1 / 16 * (9 * ((∑ i, (16 / ‖x i - R 0‖ - U ‖x i - R 0‖)) * ψ x ^ 2) + 4 * ((∑ i, (16 / ‖x i - R 1‖ - U ‖x i - R 1‖)) * ψ x ^ 2) + (∑ i, (16 / ‖x i - R 2‖ - U ‖x i - R 2‖)) * ψ x ^ 2 + (∑ i, (16 / ‖x i - R 3‖ - U ‖x i - R 3‖)) * ψ x ^ 2 + (∑ i, (16 / ‖x i - R 4‖ - U ‖x i - R 4‖)) * ψ x ^ 2) + (mol R).potential x * ψ x ^ 2
  filter_upwards [dis] with x hx
  --> x : X;  hx : ∀ (i j : Fin 16), j < i → x i ≠ x j  ⊢ -1235.875 * ψ x ^ 2 ≤ …
  have e (k) := (ee (fun i=>x i-R k)).trans (Finset.sum_le_sum fun i _=>Finset.sum_le_sum fun j hj=>Kl _ _ (by simpa [sub_eq_zero] using hx i j (Finset.mem_Iio.1 hj)))
  --> e : ∀ (k : Fin 5), ∑ i, U ‖x i - R k‖ + -1235.875 ≤ ∑ i, ∑ i_1 < i, 1 / ‖x i - R k - (x i_1 - R k)‖
  simp only [sub_sub_sub_cancel_right] at e
  --> e : ∀ (k : Fin 5), ∑ i, U ‖x i - R k‖ + -1235.875 ≤ ∑ x_1, ∑ x_2 < x_1, 1 / ‖x x_1 - x x_2‖
  simp only [←mul_assoc,←add_mul]
  --> ⊢ -1235.875 * ψ x ^ 2 ≤ (1 / 16 * (9 * ∑ i, (16 / ‖x i - R 0‖ - U ‖x i - R 0‖) + 4 * ∑ i, (16 / ‖x i - R 1‖ - U ‖x i - R 1‖) + ∑ i, (16 / ‖x i - R 2‖ - U ‖x i - R 2‖) + ∑ i, (16 / ‖x i - R 3‖ - U ‖x i - R 3‖) + ∑ i, (16 / ‖x i - R 4‖ - U ‖x i - R 4‖)) + (mol R).potential x) * ψ x ^ 2
  refine mul_le_mul_of_nonneg_right ?_ (sq_nonneg _)
  --> ⊢ -1235.875 ≤ … + (mol R).potential x
  simp only [mol,molecule]
  --> ⊢ -1235.875 ≤ … + (coulomb (List.ofFn fun a => (![9, 4, 1, 1, 1] a, R a)) x + nuclearRepulsion (List.ofFn fun a => (![9, 4, 1, 1, 1] a, R a)))
  rw [←add_assoc]
  --> ⊢ -1235.875 ≤ … + … + …
  refine le_add_of_le_of_nonneg ?_ (by simp [List.ofFn_succ,nuclearRepulsion]; /-> ⊢ 0 ≤ 9 * 4 / ‖R 0 - R 1‖ + (9 / ‖R 0 - R 2‖ + (9 / ‖R 0 - R 3‖ + 9 / ‖R 0 - R 4‖)) + (4 / ‖R 1 - R 2‖ + (4 / ‖R 1 - R 3‖ + 4 / ‖R 1 - R 4‖) + (‖R 2 - R 3‖⁻¹ + ‖R 2 - R 4‖⁻¹ + ‖R 3 - R 4‖⁻¹)) -/ positivity)
  --> ⊢ -1235.875 ≤ …
  simp [coulomb,List.ofFn_succ,Finset.sum_add_distrib,div_eq_mul_inv,←Finset.mul_sum] at e ⊢
  --> e : ∀ (k : Fin 5), ∑ i, U ‖x i - R k‖ ≤ ∑ x_1, ∑ x_2 < x_1, ‖x x_1 - x x_2‖⁻¹ + 1235.875  ⊢ (long)
  linarith [e 0,e 1,e 2,e 3,e 4])).trans b.2
 --> c : ∫ (x : X), -1235.875 * ψ x ^ 2 ≤ 1 / 16 * (9 * ∑ i, T ψ i + 4 * ∑ i, T ψ i + ∑ i, T ψ i + ∑ i, T ψ i + ∑ i, T ψ i) + ∫ (x : X), (mol R).potential x * ψ x ^ 2
 rw [integral_const_mul,s.2.2.2] at c
 --> c : -1235.875 * 1 ≤ …
 rw [en,integral_add h.kin.1 n,h.kin.2]; /-> ⊢ -1235.875 ≤ ∑ i, T ψ i + ∫ (a : Fin 16 → Space), (mol R).potential a * ψ a ^ 2 -/ linarith
lemma low2 : ∀e∈energyAt '' {R|Function.Injective R},-1235.875≤e := by
 rintro _ ⟨R,_,rfl⟩
 --> R : Fin 5 → Space;  left✝ : R ∈ {R | Function.Injective R}  ⊢ -1235.875 ≤ energyAt R
 exact Real.le_sInf (low R) (by norm_num)
lemma q1 {R} (h:Function.Injective R) : quantity≤(mol R).groundEnergy := csInf_le ⟨_,low2⟩ ⟨R,h,rfl⟩
lemma q2 {R} (h:Function.Injective R) (s:(mol R).IsState ψ) : quantity≤(mol R).energy ψ := (q1 h).trans (csInf_le ⟨_,low R⟩ ⟨ψ,s,rfl⟩)
lemma upp : quantity≤0 := …  -- left out, as it's proved elsewhere
theorem main : Facts → Claim (-1235.875) ∧ ¬Claim (0.000001) :=
 fun _=>⟨Real.le_sInf low2 (by norm_num),fun h=>by unfold Claim at h; /-> h : 1e-6 ≤ quantity  ⊢ False -/ linarith [upp]⟩
```
